# Unrestricted Hartree-Fock energy of AlLiH₂: bounds proved in Lean

## Problem

I want rigorous lower and upper bounds on the unrestricted Hartree-Fock energy of the molecule AlLiH₂ (SMILES [Li][AlH2]), in hartree. I mean the global infimum over 9 spin-up and 9 spin-down real orbitals, orthonormal within each spin, with no spatial symmetry imposed. The model is nonrelativistic, with no basis set. The nuclei are fixed points, and the energy includes their repulsion. The Lean file below gives their positions in bohr.

## Result

The exact value is between -726.28 and 17.39.

## The claim in Lean 4

```lean
import Mathlib

open MeasureTheory

abbrev Space := EuclideanSpace ℝ (Fin 3)

/-- `N` quantum particles: their masses, their potential energy, and a condition on their wave function. -/
structure Particles (N : ℕ) where
  mass : Fin N → ℝ
  potential : (Fin N → Space) → ℝ
  Allowed : ((Fin N → Space) → ℝ) → Prop

def Particles.IsState {N : ℕ} (S : Particles N) (ψ : (Fin N → Space) → ℝ) : Prop :=
  ContDiff ℝ (⊤ : ℕ∞) ψ ∧ HasCompactSupport ψ ∧ S.Allowed ψ ∧ ∫ x, ψ x ^ 2 = 1

noncomputable def kinetic {N : ℕ} (mass : Fin N → ℝ) (ψ : (Fin N → Space) → ℝ)
    (x : Fin N → Space) : ℝ :=
  ∑ i, ∑ k, fderiv ℝ ψ x (Pi.single i (EuclideanSpace.single k 1)) ^ 2 / (2 * mass i)

noncomputable def Particles.energy {N : ℕ} (S : Particles N) (ψ : (Fin N → Space) → ℝ) : ℝ :=
  ∫ x, (kinetic S.mass ψ x + S.potential x * ψ x ^ 2)

noncomputable def Particles.groundEnergy {N : ℕ} (S : Particles N) : ℝ :=
  sInf (S.energy '' {ψ | S.IsState ψ})

/-- The Pauli principle for electrons, of which the first `up` have spin up and the rest spin down. -/
def Pauli {N : ℕ} (up : ℕ) (ψ : (Fin N → Space) → ℝ) : Prop :=
  ∀ i j : Fin N, i ≠ j → (i.val < up ↔ j.val < up) → ∀ x, ψ (x ∘ Equiv.swap i j) = -ψ x

/-- The Coulomb energy of electrons at `x`, among nuclei given as (charge, position). -/
noncomputable def coulomb {N : ℕ} (nuclei : List (ℝ × Space)) (x : Fin N → Space) : ℝ :=
  ∑ i, ((∑ j ∈ Finset.Iio i, 1 / ‖x i - x j‖) - (nuclei.map fun n => n.1 / ‖x i - n.2‖).sum)

/-- The Coulomb repulsion of the nuclei, with each pair counted once. -/
noncomputable def nuclearRepulsion : List (ℝ × Space) → ℝ
  | [] => 0
  | n :: rest => (rest.map fun m => n.1 * m.1 / ‖n.2 - m.2‖).sum + nuclearRepulsion rest

/-- `N` electrons, `up` of them with spin up, among fixed nuclei. -/
noncomputable def molecule (N up : ℕ) (nuclei : List (ℝ × Space)) : Particles N where
  mass _ := 1
  potential x := coulomb nuclei x + nuclearRepulsion nuclei
  Allowed := Pauli up

/-- The same particles, with a further condition on their wave function. -/
def Particles.restrict {N : ℕ} (S : Particles N) (P : ((Fin N → Space) → ℝ) → Prop) : Particles N :=
  { S with Allowed := fun ψ => S.Allowed ψ ∧ P ψ }

/-- The same particles, with `V` added to their potential energy. -/
def Particles.perturb {N : ℕ} (S : Particles N) (V : (Fin N → Space) → ℝ) : Particles N :=
  { S with potential := fun x => S.potential x + V x }

/-- The energy levels, by the min-max principle. They are counted from 0, with multiplicity. -/
noncomputable def Particles.level {N : ℕ} (S : Particles N) (k : ℕ) : ℝ :=
  sInf {E | ∃ ψ : Fin (k + 1) → (Fin N → Space) → ℝ, ∀ c : Fin (k + 1) → ℝ, ∑ a, c a ^ 2 = 1 →
    S.IsState (∑ a, c a • ψ a) ∧ S.energy (∑ a, c a • ψ a) ≤ E}

noncomputable def mean {N : ℕ} (f ψ : (Fin N → Space) → ℝ) : ℝ :=
  ∫ x, f x * ψ x ^ 2

/-- The value of `A` in the ground state, or its least value if there are several: the lower limit of
`A ψ` as the energy of `ψ` tends to the lowest. -/
noncomputable def Particles.groundValue {N : ℕ} (S : Particles N) (A : ((Fin N → Space) → ℝ) → ℝ) : ℝ :=
  sSup {a | ∃ ε > 0, ∀ ψ, S.IsState ψ → S.energy ψ ≤ S.groundEnergy + ε → a ≤ A ψ}

noncomputable def gradientEnergy (φ : Space → ℝ) : ℝ :=
  ∫ r, ∑ k, fderiv ℝ φ r (EuclideanSpace.single k 1) ^ 2 / 2

noncomputable def selfRepulsion (ρ : Space → ℝ) : ℝ :=
  (∫ r, ∫ r', ρ r * ρ r' / ‖r - r'‖) / 2

/-- The classical Coulomb energy of the nuclei and of electrons with the density `ρ`. -/
noncomputable def electrostatic (nuclei : List (ℝ × Space)) (ρ : Space → ℝ) : ℝ :=
  nuclearRepulsion nuclei + selfRepulsion ρ - ∫ r, (nuclei.map fun n => n.1 / ‖r - n.2‖).sum * ρ r

def AreOrbitals {n : ℕ} (φ : Fin n → Space → ℝ) : Prop :=
  (∀ i, ContDiff ℝ (⊤ : ℕ∞) (φ i) ∧ HasCompactSupport (φ i)) ∧
    ∀ i j, ∫ r, φ i r * φ j r = if i = j then 1 else 0

/-- The kinetic and exchange energy of the electrons of one spin. -/
noncomputable def oneSpin {n : ℕ} (φ : Fin n → Space → ℝ) : ℝ :=
  (∑ i, gradientEnergy (φ i)) - ∑ i, ∑ j, selfRepulsion (φ i * φ j)

/-- The energy of the Slater determinant with the spin-up orbitals `α` and the spin-down orbitals `β`. -/
noncomputable def hartreeFock {n m : ℕ} (nuclei : List (ℝ × Space)) (α : Fin n → Space → ℝ)
    (β : Fin m → Space → ℝ) : ℝ :=
  oneSpin α + oneSpin β + electrostatic nuclei fun r => (∑ i, α i r ^ 2) + ∑ i, β i r ^ 2

noncomputable def nuclei : List (ℝ × Space) :=
  [(3, !₂[0, 0, 4.341]), (13, !₂[0, 0, -0.628]), (1, !₂[0, 2.474, -2.432]),
   (1, !₂[0, -2.474, -2.432])]

noncomputable def quantity : ℝ :=
  sInf {E | ∃ (α : Fin 9 → Space → ℝ) (β : Fin 9 → Space → ℝ),
    AreOrbitals α ∧ AreOrbitals β ∧ E = hartreeFock nuclei α β}

def Claim (bound : ℝ) : Prop :=
  bound ≤ quantity
```

No numerical facts are assumed, so `Facts` below is just `True`.

## Proof

Comments that start with `-->` or `/->` are Lean's own output: what is new in the first goal and its hypotheses before the next tactic, apart from very long entries. In them, … is a subterm that hasn't changed since that goal or hypothesis was last shown.

```lean
noncomputable section
open Set Metric
set_option maxHeartbeats 4000000
def Cert (R Z:ℝ) (W:ℝ→ℝ) := ∃ F G:ℝ→ℝ, F R=0 ∧ (∀r,0≤r→HasDerivAt F (G r) r) ∧ ∀r,0<r→ r ≤ R→0≤2*(W r-Z/r)+2*F r/r+G r-F r^2
lemma qlow (r:ℝ) (h:0<r) : ((1220703125000*r^7 + 585937500000*r^6 + 149414062500*r^5 + 25312500000*r^4 + 3037500000*r^3 + 258187500*r^2 + 14580000*r + 437400)/(1220703125000*r^8 + 585937500000*r^7 + 158203125000*r^6 + 29531250000*r^5 + 4081640625*r^4 + 425250000*r^3 + 32805000*r^2 + 1749600*r + 52488)) ≤ 1/√((3/25:ℝ)^2+r^2) := by
  rw [←one_div_div]
  --> ⊢ 1 / (… / (1220703125000 * r ^ 7 + 585937500000 * r ^ 6 + 149414062500 * r ^ 5 + 25312500000 * r ^ 4 + 3037500000 * r ^ 3 + 258187500 * r ^ 2 + 14580000 * r + 437400)) ≤ 1 / √((3 / 25) ^ 2 + r ^ 2)
  apply one_div_le_one_div_of_le (by positivity)
  --> ⊢ √((3 / 25) ^ 2 + r ^ 2) ≤ … / …
  rw [Real.sqrt_le_left (by positivity),←sub_nonneg]
  --> ⊢ 0 ≤ (… / …) ^ 2 - ((3 / 25) ^ 2 + r ^ 2)
  exact (show 0≤(1601806640625*r^8/(16*(25*r + 3)^2*(625*r^2 + 75*r + 9)^2*(781250*r^4 + 187500*r^3 + 28125*r^2 + 2700*r + 162)^2)) by positivity).trans_eq (by field_simp; ring)
lemma cert0 : Cert 2 13 (fun r=>(29/2:ℝ)*(1/√((3/25:ℝ)^2+r^2))-(3/25:ℝ)/((3/25:ℝ)^2+r^2)-127/100-83/100*r+(6731/1000:ℝ)) := by
 refine ⟨fun r=>((-831947076*r^9/15625 + 469979496*r^8/3125 - 2397148368*r^7/15625 + 2178093414*r^6/15625 - 929056149*r^5/31250 + 392850759*r^4/15625 + 38278344*r^3/15625 + 345762531*r^2/250000 + 210436561*r/1000000 + 6507287/500000)/(2*r + 1)^9),fun r=>((-12187318644*r^8/15625 + 28387773312*r^7/15625 - 5969719812*r^6/3125 + 3356957016*r^5/3125 - 500091837*r^4/1250 + … (the rest is mostly numbers)
lemma cert1 : Cert 2 3 (fun r=>47/10) := …  -- left out, as it's much like another proof
lemma cert2 : Cert 1 1 (fun r=>3) := by
 refine ⟨fun r=>((17752932*r^9/15625 - 227524212*r^8/15625 + 211463376*r^7/15625 - 119446152*r^6/15625 + 191035467*r^5/31250 + 18527943*r^4/31250 + 21560451*r^3/31250 + 60840261*r^2/500000 + 1761451*r/100000 + 1001/1000)/(2*r + 1)^9),fun r=>((614824812*r^8/15625 - 106641888*r^7/625 + 2196920544*r^6/15625 - 296163756*r^5/3125 + 153979581*r^4/6250 - 18461364*r^3/3125 + 91568997*r^2/250000 - 9617779*r/250000 - 40349/100000)/(2*r + 1)^10),by norm_num,fun r … (the rest is mostly numbers)

abbrev Cc (u:Space→ℝ) := Continuous u ∧ HasCompactSupport u
lemma ci {u g:Space→ℝ} (h:Cc u) (c:Continuous g) : Integrable fun x=>g x*u x :=
 (c.mul h.1).integrable_of_hasCompactSupport h.2.mul_left
lemma cm {u g:Space→ℝ} (h:Cc u) (c:Continuous g) : Cc fun x=>g x*u x := ⟨c.mul h.1,h.2.mul_left⟩
lemma c2 {u} (h:Cc u) : Cc fun x=>u x^2 := by simpa only [sq] using cm h h.1
lemma c1 {u} (h:Cc u) : Integrable u := h.1.integrable_of_hasCompactSupport h.2
lemma loc : LocallyIntegrable (fun x:Space=>‖x‖⁻¹) := by
 refine locallyIntegrable_of_norm_le_rpow (C:=1) (α:=1) ?_ ?_ ?_ ?_
 · simp
 · simp
 · exact .of_forall (by simp [Real.rpow_neg_one])
 · exact measurable_norm.inv.aestronglyMeasurable
lemma cs {u} (h:Cc u) (Z:ℝ) (c:Space) : Integrable fun x=>Z/‖x-c‖*u x := by
 have := loc.integrable_smul_right_of_hasCompactSupport (h.1.comp (Homeomorph.addRight c).continuous) (h.2.comp_homeomorph (Homeomorph.addRight c))
 --> this : Integrable (fun x => ‖x‖⁻¹ • (u ∘ ⇑(Homeomorph.addRight c)) x) volume
 simpa [div_eq_mul_inv,mul_assoc] using (this.comp_sub_right c).const_mul Z
lemma polar (f:Space→ℝ) (i:Integrable f) (h:∀v:Space,‖v‖=1→0≤∫r in Ioi (0:ℝ),r^2*f (r•v)) : 0≤∫x,f x := …  -- left out, as it's proved elsewhere
def K (u:Space→ℝ) (x:Space) := ∑k,fderiv ℝ u x (EuclideanSpace.single k 1)^2/2
abbrev Sm (u:Space→ℝ) := ContDiff ℝ (⊤:ℕ∞) u ∧ HasCompactSupport u
lemma sc {u} (h:Sm u) : Cc u := ⟨h.1.continuous,h.2⟩
lemma ki {u} (h:Sm u) : Integrable (K u) := by
 have := h.1.continuous_fderiv (by simp)
 --> this : Continuous (fderiv ℝ u)
 exact integrable_finset_sum _ fun k _=>(c1 (c2 ⟨by fun_prop,h.2.fderiv_apply ℝ _⟩)).div_const 2
lemma kd (u) (x v:Space) (h:‖v‖=1) : fderiv ℝ u x v^2≤2*K u x := by
 have e : v=∑k,v k•EuclideanSpace.single k (1:ℝ) := by ext k; /-> k : Fin 3  ⊢ v.ofLp k = (∑ k, v.ofLp k • EuclideanSpace.single k 1).ofLp k -/ fin_cases k <;> simp [Fin.sum_univ_three]
 have b := Finset.sum_mul_sq_le_sq_mul_sq Finset.univ (fun k=>v k) (fun k=>fderiv ℝ u x (EuclideanSpace.single k 1))
 --> b : (∑ i, v.ofLp i * (fderiv ℝ u x) (EuclideanSpace.single i 1)) ^ 2 ≤ (∑ i, v.ofLp i ^ 2) * ∑ i, (fderiv ℝ u x) (EuclideanSpace.single i 1) ^ 2
 rw [←EuclideanSpace.real_norm_sq_eq,h] at b
 --> b : (∑ i, v.ofLp i * (fderiv ℝ u x) (EuclideanSpace.single i 1)) ^ 2 ≤ 1 ^ 2 * ∑ i, (fderiv ℝ u x) (EuclideanSpace.single i 1) ^ 2
 conv_lhs => rw [e]
 --> ⊢ (fderiv ℝ u x) (∑ k, v.ofLp k • EuclideanSpace.single k 1) ^ 2 ≤ 2 * K u x
 simp only [map_sum,map_smul,smul_eq_mul,K,←Finset.sum_div]
 --> ⊢ (∑ x_1, v.ofLp x_1 * (fderiv ℝ u x) (EuclideanSpace.single x_1 1)) ^ 2 ≤ 2 * ((∑ i, (fderiv ℝ u x) (EuclideanSpace.single i 1) ^ 2) / 2)
 linarith
def B (u:Space→ℝ) (R Z:ℝ) (W:ℝ→ℝ) (c x:Space) := if ‖x-c‖≤R then K u x+(W ‖x-c‖-Z/‖x-c‖)*u x^2 else 0
lemma bal {u R Z W} (h:Sm u) (t:Cert R Z W) (c) (p:0≤R) (w:Continuous W) : Integrable (B u R Z W c) ∧ 0≤∫x,B u R Z W c x := by
 have i : Integrable (B u R Z W c) := by
  refine (((ki h).add ((ci (g:=fun x=>W ‖x-c‖) (c2 (sc h)) (by fun_prop)).sub (cs (c2 (sc h)) Z c))).indicator (s:=closedBall c R) measurableSet_closedBall).congr (.of_forall fun x=>?_)
  --> x : Space
  --> ⊢ (closedBall c R).indicator (K u + ((fun x => W ‖x - c‖ * u x ^ 2) - fun x => Z / ‖x - c‖ * u x ^ 2)) x = B u R Z W c x
  simp [B,indicator,dist_eq_norm,sub_mul]
 refine ⟨i,?_⟩
 --> ⊢ 0 ≤ ∫ (x : Space), B u R Z W c x
 rw [←integral_add_right_eq_self _ c]
 --> ⊢ 0 ≤ ∫ (x : Space), B u R Z W c (x + c) ∂volume
 refine polar _ (i.comp_add_right c) fun v hv=>?_
 --> v : Space;  hv : ‖v‖ = 1  ⊢ 0 ≤ ∫ (r : ℝ) in Ioi 0, r ^ 2 * B u R Z W c (r • v + c)
 obtain ⟨F,G,z,d,t⟩ := t
 --> F G : ℝ → ℝ;  z : F R = 0;  d : ∀ (r : ℝ), 0 ≤ r → HasDerivAt F (G r) r
 --> t : ∀ (r : ℝ), 0 < r → r ≤ R → 0 ≤ 2 * (W r - Z / r) + 2 * F r / r + G r - F r ^ 2
 let f (r:ℝ) := r^2*K u (r•v+c)+(r^2*W r-Z*r)*u (r•v+c)^2
 have k := h.1.continuous_fderiv (by simp)
 --> k : Continuous (fderiv ℝ u)
 have k' := h.1.continuous
 --> k' : Continuous u
 have fc : Continuous f := by unfold f K; /-> ⊢ Continuous fun r => r ^ 2 * ∑ k, (fderiv ℝ u (r • v + c)) (EuclideanSpace.single k 1) ^ 2 / 2 + (r ^ 2 * W r - Z * r) * u (r • v + c) ^ 2 -/ fun_prop
 rw [setIntegral_congr_fun (g:=(Iic R).indicator f) measurableSet_Ioi (by
  --> ⊢ EqOn (fun r => r ^ 2 * B u R Z W c (r • v + c)) ((Iic R).indicator f) (Ioi 0)
  intro r (hr:0<r)
  --> r : ℝ;  hr : 0 < r  ⊢ (fun r => r ^ 2 * B u R Z W c (r • v + c)) r = (Iic R).indicator f r
  simp only [B,add_sub_cancel_right,norm_smul,hv,mul_one,Real.norm_of_nonneg hr.le,indicator,mem_Iic,f]
  --> ⊢ (r ^ 2 * if r ≤ R then K u (r • v + c) + (W r - Z / r) * u (r • v + c) ^ 2 else 0) = if r ≤ R then r ^ 2 * K u (r • v + c) + (r ^ 2 * W r - Z * r) * u (r • v + c) ^ 2 else 0
  split_ifs
  --> h✝ : r ≤ R  ⊢ r ^ 2 * (K u (r • v + c) + (W r - Z / r) * u (r • v + c) ^ 2) = …
  · field_simp
  --> h✝ : ¬r ≤ R  ⊢ r ^ 2 * 0 = 0
  · simp),setIntegral_indicator measurableSet_Iic,Ioi_inter_Iic,←intervalIntegral.integral_of_le p]
 --> ⊢ 0 ≤ ∫ (x : ℝ) in 0..R, f x
 have du (r:ℝ) : HasDerivAt (fun r:ℝ=>u (r•v+c)) (fderiv ℝ u (r•v+c) v) r :=
  (h.1.differentiable (by simp) _).hasFDerivAt.comp_hasDerivAt r (by simpa using ((hasDerivAt_id' r).smul_const v).add_const c)
 have D (r:ℝ) (hr:0≤r) := (((hasDerivAt_pow 2 r).fun_mul (d r hr)).fun_mul ((du r).fun_pow 2)).div_const (-2)
 --> D : ∀ (r : ℝ), 0 ≤ r → HasDerivAt (fun x => x ^ 2 * F x * u (x • v + c) ^ 2 / -2) (((↑2 * r ^ (2 - 1) * F r + r ^ 2 * G r) * u (r • v + c) ^ 2 + r ^ 2 * F r * (↑2 * u (r • v + c) ^ (2 - 1) * (fderiv ℝ u (r • v + c)) v)) / -2) r
 refine le_trans (by simp [z]) (intervalIntegral.sub_le_integral_of_hasDeriv_right_of_le p (fun r hr=>(D r hr.1).continuousAt.continuousWithinAt) (fun r hr=>(D r hr.1.le).hasDerivWithinAt) fc.integrableOn_Icc fun r hr=>?_)
 --> r : ℝ;  hr : r ∈ Ioo 0 R
 --> ⊢ ((↑2 * r ^ (2 - 1) * F r + r ^ 2 * G r) * u (r • v + c) ^ 2 + r ^ 2 * F r * (↑2 * u (r • v + c) ^ (2 - 1) * (fderiv ℝ u (r • v + c)) v)) / -2 ≤ f r
 have r0 := hr.1
 --> r0 : 0 < r
 have a : 0≤2*r^2*W r-2*Z*r+2*r*F r+r^2*(G r-F r^2) := (mul_nonneg (sq_nonneg r) (t r r0 hr.2.le)).trans_eq (by field_simp; /-> ⊢ 2 * (r * W r - Z + F r) + r * G r - r * F r ^ 2 = 2 * (r * W r - Z + F r) + r * (G r - F r ^ 2) -/ ring)
 norm_num [f]
 --> ⊢ ((2 * r * F r + r ^ 2 * G r) * u (r • v + c) ^ 2 + r ^ 2 * F r * (2 * u (r • v + c) * (fderiv ℝ u (r • v + c)) v)) / -2 ≤ r ^ 2 * K u (r • v + c) + (r ^ 2 * W r - Z * r) * u (r • v + c) ^ 2
 nlinarith only [mul_nonneg a (sq_nonneg (u (r•v+c))),mul_le_mul_of_nonneg_left (kd u (r•v+c) v hv) (sq_nonneg r),sq_nonneg (r*(fderiv ℝ u (r•v+c) v+F r*u (r•v+c)))]
def A:Space := !₂[0,0,-0.628]
def L:Space := !₂[0,0,4.341]
def H:Space := !₂[0,2.474,-2.432]
def J:Space := !₂[0,-2.474,-2.432]
def q (x:Space) := 1/√((3/25:ℝ)^2+‖x-A‖^2)
@[fun_prop] lemma qc : Continuous q := by unfold q; /-> ⊢ Continuous fun x => 1 / √((3 / 25) ^ 2 + ‖x - A‖ ^ 2) -/ fun_prop (disch:=intros;/-> x✝ : Space  ⊢ √((3 / 25) ^ 2 + ‖x✝ - A‖ ^ 2) ≠ 0 -/ positivity)
lemma q2 (x) : q x^2=1/((3/25:ℝ)^2+‖x-A‖^2) := by rw [q,div_pow,Real.sq_sqrt (by positivity),one_pow]
def V (x:Space) := (nuclei.map fun n=>n.1/‖x-n.2‖).sum
lemma ve (x) : V x=3/‖x-L‖+(13/‖x-A‖+(1/‖x-H‖+1/‖x-J‖)) := by simp [V,nuclei,A,L,H,J]
lemma vi {u} (h:Cc u) : Integrable fun x=>V x*u x := by
 simp only [ve,add_mul]
 --> ⊢ Integrable (fun x => 3 / ‖x - L‖ * u x + (13 / ‖x - A‖ * u x + (1 / ‖x - H‖ * u x + 1 / ‖x - J‖ * u x))) volume
 exact (cs h _ _).add ((cs h _ _).add ((cs h _ _).add (cs h _ _)))
def U (x) := (29/2:ℝ)*q x-(3/25:ℝ)*q x^2
lemma uc : Continuous U := by unfold U; /-> ⊢ Continuous fun x => 29 / 2 * q x - 3 / 25 * q x ^ 2 -/ fun_prop
lemma geo (x:Space) : 4.96≤‖x-A‖+‖x-L‖ ∧ 3.06≤‖x-A‖+‖x-H‖ ∧ 3.06≤‖x-A‖+‖x-J‖ ∧ 7≤‖x-L‖+‖x-H‖ ∧ 7≤‖x-L‖+‖x-J‖ ∧ 4≤‖x-H‖+‖x-J‖ := by
 simp only [←dist_eq_norm]
 --> ⊢ 4.96 ≤ dist x A + dist x L ∧ 3.06 ≤ dist x A + dist x H ∧ 3.06 ≤ dist x A + dist x J ∧ 7 ≤ dist x L + dist x H ∧ 7 ≤ dist x L + dist x J ∧ 4 ≤ dist x H + dist x J
 refine ⟨?_,?_,?_,?_,?_,?_⟩ <;> refine le_trans ?_ (dist_triangle_left _ _ _) <;> rw [EuclideanSpace.dist_eq] <;> apply Real.le_sqrt_of_sq_le <;> simp [A,L,H,J,Fin.sum_univ_three,Real.dist_eq] <;> norm_num
lemma dl (z r b:ℝ) (h:0<r) (k:z≤b*r) : z/r≤b := (div_le_iff₀ h).2 k
lemma one {u} (h:Sm u) : 0≤gradientEnergy u+(∫x,U x*u x^2)-(∫x,V x*u x^2)+(6731/1000:ℝ)*∫x,u x^2 := by
 obtain ⟨a,a'⟩ := bal h cert0 A (by simp) (by fun_prop (disch:=intros;positivity))
 --> a : Integrable (B u 2 13 (fun r => 29 / 2 * (1 / √((3 / 25) ^ 2 + r ^ 2)) - 3 / 25 / ((3 / 25) ^ 2 + r ^ 2) - 127 / 100 - 83 / 100 * r + 6731 / 1000) A) volume
 --> a' : 0 ≤ ∫ (x : Space), B u 2 13 (fun r => 29 / 2 * (1 / √((3 / 25) ^ 2 + r ^ 2)) - 3 / 25 / ((3 / 25) ^ 2 + r ^ 2) - 127 / 100 - 83 / 100 * r + 6731 / 1000) A x
 obtain ⟨b,b'⟩ := bal h cert1 L (by simp) (by fun_prop)
 --> b : Integrable (B u 2 3 (fun r => 47 / 10) L) volume
 --> b' : 0 ≤ ∫ (x : Space), B u 2 3 (fun r => 47 / 10) L x
 obtain ⟨c,c'⟩ := bal h cert2 H (by simp) (by fun_prop)
 --> c : Integrable (B u 1 1 (fun r => 3) H) volume;  c' : 0 ≤ ∫ (x : Space), B u 1 1 (fun r => 3) H x
 obtain ⟨d,d'⟩ := bal h cert2 J (by simp) (by fun_prop)
 --> d : Integrable (B u 1 1 (fun r => 3) J) volume;  d' : 0 ≤ ∫ (x : Space), B u 1 1 (fun r => 3) J x
 have s := c2 (sc h)
 --> s : Cc fun x => u x ^ 2
 have i := ki h
 --> i : Integrable (K u) volume
 have j := ci s uc
 --> j : Integrable (fun x => U x * u x ^ 2) volume
 have k := vi s
 --> k : Integrable (fun x => V x * u x ^ 2) volume
 have l := (c1 s).const_mul (6731/1000:ℝ)
 --> l : Integrable (fun x => 6731 / 1000 * u x ^ 2) volume
 refine (add_nonneg (add_nonneg (add_nonneg a' b') c') d').trans ?_
 --> ⊢ (((∫ (x : Space), B u 2 13 (fun r => 29 / 2 * (1 / √((3 / 25) ^ 2 + r ^ 2)) - 3 / 25 / ((3 / 25) ^ 2 + r ^ 2) - 127 / 100 - 83 / 100 * r + 6731 / 1000) A x) + ∫ (x : Space), B u 2 3 (fun r => 47 / 10) L x) + ∫ (x : Space), B u 1 1 (fun r => 3) H x) + ∫ (x : Space), B u 1 1 (fun r => 3) J x ≤ …
 rw [show gradientEnergy u=∫x,K u x from rfl,←integral_const_mul,←integral_add a b,←integral_add (by exact a.add b) c,←integral_add (by exact (a.add b).add c) d,←integral_add i j,←integral_sub (by exact i.add j) k,←integral_add (by exact (i.add j).sub k) l]
 --> ⊢ ∫ (a : Space), B u 2 13 … A a + B u 2 3 (fun r => 47 / 10) L a + B u 1 1 (fun r => 3) H a + B u 1 1 (fun r => 3) J a ≤ ∫ (a : Space), K u a + U a * u a ^ 2 - V a * u a ^ 2 + 6731 / 1000 * u a ^ 2
 refine integral_mono (((a.add b).add c).add d) (((i.add j).sub k).add l) fun x=>?_
 --> x : Space
 --> ⊢ B u 2 13 … A x + B u 2 3 (fun r => 47 / 10) L x + B u 1 1 (fun r => 3) H x + B u 1 1 (fun r => 3) J x ≤ K u x + U x * u x ^ 2 - V x * u x ^ 2 + 6731 / 1000 * u x ^ 2
 clear * -
 obtain ⟨g1,g2,g3,g4,g5,g6⟩ := geo x
 --> g1 : 4.96 ≤ ‖x - A‖ + ‖x - L‖;  g2 : 3.06 ≤ ‖x - A‖ + ‖x - H‖;  g3 : 3.06 ≤ ‖x - A‖ + ‖x - J‖
 --> g4 : 7 ≤ ‖x - L‖ + ‖x - H‖;  g5 : 7 ≤ ‖x - L‖ + ‖x - J‖;  g6 : 4 ≤ ‖x - H‖ + ‖x - J‖
 have k : 0≤K u x := by unfold K; /-> ⊢ 0 ≤ ∑ k, (fderiv ℝ u x) (EuclideanSpace.single k 1) ^ 2 / 2 -/ positivity
 have r0 := norm_nonneg (x-A)
 --> r0 : 0 ≤ ‖x - A‖
 simp only [B,ve,U,q2]
 simp only [q,mul_one_div]
 generalize ‖x-A‖=r,‖x-L‖=l,‖x-H‖=h,‖x-J‖=j at *
 --> r l h j : ℝ;  g1 : 4.96 ≤ r + l;  g2 : 3.06 ≤ r + h;  g3 : 3.06 ≤ r + j;  g4 : 7 ≤ l + h
 --> g5 : 7 ≤ l + j;  g6 : 4 ≤ h + j;  r0 : 0 ≤ r  ⊢ (long)
 have s := sq_nonneg (u x)
 --> s : 0 ≤ u x ^ 2  ⊢ (long)
 by_cases p:r≤2
 --> p : r ≤ 2  ⊢ (long)
 · rw [if_pos p,if_neg (by linarith),if_neg (by linarith),if_neg (by linarith)]
   --> ⊢ K u x + (29 / 2 / √((3 / 25) ^ 2 + r ^ 2) - 3 / 25 / ((3 / 25) ^ 2 + r ^ 2) - 127 / 100 - 83 / 100 * r + 6731 / 1000 - 13 / r) * u x ^ 2 + 0 + 0 + 0 ≤ K u x + (29 / 2 / √((3 / 25) ^ 2 + r ^ 2) - 3 / 25 / ((3 / 25) ^ 2 + r ^ 2)) * u x ^ 2 - (3 / l + (13 / r + (1 / h + 1 / j))) * u x ^ 2 + 6731 / 1000 * u x ^ 2
   have a := dl 3 l (0.61+0.21*r) (by linarith) (by nlinarith)
   --> a : 3 / l ≤ 0.61 + 0.21 * r
   have b := dl 1 h (0.33+0.31*r) (by linarith) (by nlinarith)
   --> b : 1 / h ≤ 0.33 + 0.31 * r
   have c := dl 1 j (0.33+0.31*r) (by linarith) (by nlinarith)
   --> c : 1 / j ≤ 0.33 + 0.31 * r
   nlinarith only [a,b,c,s]
 --> p : ¬r ≤ 2  ⊢ (long)
 rw [if_neg p]
 --> ⊢ (((0 + if l ≤ 2 then K u x + (47 / 10 - 3 / l) * u x ^ 2 else 0) + if h ≤ 1 then K u x + (3 - 1 / h) * u x ^ 2 else 0) + if j ≤ 1 then K u x + (3 - 1 / j) * u x ^ 2 else 0) ≤ K u x + (29 / 2 / √((3 / 25) ^ 2 + r ^ 2) - 3 / 25 / ((3 / 25) ^ 2 + r ^ 2)) * u x ^ 2 - (3 / l + (13 / r + (1 / h + 1 / j))) * u x ^ 2 + 6731 / 1000 * u x ^ 2
 have rp : 0<r := by linarith
 have e : 13/r+(3/25:ℝ)/((3/25:ℝ)^2+r^2)≤(29/2:ℝ)/√((3/25:ℝ)^2+r^2) := by
  have a : √((3/25:ℝ)^2+r^2)≤1.01*r := by rw [Real.sqrt_le_left (by positivity)]; /-> ⊢ (3 / 25) ^ 2 + r ^ 2 ≤ (1.01 * r) ^ 2 -/ nlinarith
  have b : 2*r≤(3/25:ℝ)^2+r^2 := by nlinarith
  calc _ ≤ 13/r+(3/25:ℝ)/(2*r) := by gcongr
   _ ≤ (29/2:ℝ)/(1.01*r) := by field_simp; /-> ⊢ (13 * 25 * 2 + 3) * 1.01 ≤ 25 * 29 -/ norm_num
   _ ≤ _ := by gcongr
 have e := mul_le_mul_of_nonneg_right e s
 --> e : (13 / r + 3 / 25 / ((3 / 25) ^ 2 + r ^ 2)) * u x ^ 2 ≤ 29 / 2 / √((3 / 25) ^ 2 + r ^ 2) * u x ^ 2
 have D (z r b h k) := mul_le_mul_of_nonneg_right (dl z r b h k) s
 --> D : ∀ (z r b : ℝ), 0 < r → z ≤ b * r → z / r * u x ^ 2 ≤ b * u x ^ 2
 split_ifs <;> first
 | (exfalso; linarith)
 | (try have := D 3 l 1.5 (by linarith) (by linarith))
   (try have := D 1 h 1 (by linarith) (by linarith))
   (try have := D 1 j 1 (by linarith) (by linarith))
   (try have := D 1 h 0.5 (by linarith) (by linarith))
   (try have := D 1 j 0.5 (by linarith) (by linarith))
   linarith
abbrev Orb := Fin 9→Space→ℝ
def den (a:Orb) (x) := ∑i,a i x^2
lemma dc {a:Orb} (h:AreOrbitals a) : Cc (den a) := by
 have : den a=∑i,fun x=>a i x^2 := by ext; /-> x✝ : Space  ⊢ den a x✝ = (∑ i, fun x => a i x ^ 2) x✝ -/ simp [den]
 rw [this]
 --> ⊢ Cc (∑ i, fun x => a i x ^ 2)
 exact Finset.sum_induction _ Cc (fun _ _ a b=>⟨a.1.add b.1,a.2.add b.2⟩) ⟨continuous_const,.zero⟩ fun i _=>c2 (sc (h.1 i))
lemma ds {a:Orb} {g:Space→ℝ} (h:AreOrbitals a) (k:∀u,Cc u→Integrable fun x=>g x*u x) : ∫x,g x*den a x=∑i,∫x,g x*a i x^2 := by
 simp only [den,Finset.mul_sum]
 --> ⊢ ∫ (x : Space), ∑ i, g x * a i x ^ 2 = ∑ i, ∫ (x : Space), g x * a i x ^ 2
 exact integral_finset_sum _ fun i _=>k _ (c2 (sc (h.1 i)))
lemma ones {a:Orb} (h:AreOrbitals a) : 0≤(∑i,gradientEnergy (a i))+(∫x,U x*den a x)-(∫x,V x*den a x)+9*(6731/1000:ℝ) := by
 have n (i) : ∫x,a i x^2=1 := by simp [sq,h.2]
 rw [ds h fun _ c=>ci c uc,ds h fun _=>vi]
 --> ⊢ 0 ≤ ((∑ i, gradientEnergy (a i) + ∑ i, ∫ (x : Space), U x * a i x ^ 2) - ∑ i, ∫ (x : Space), V x * a i x ^ 2) + 9 * (6731 / 1000)
 simpa [n,Finset.sum_add_distrib] using Finset.sum_nonneg (s:=.univ) fun i _=>one (h.1 i)
abbrev SS := Space×Space
def Ker (k:SS→ℝ) := ∀u,Cc u→Integrable fun z:SS=>u z.1*u z.2*k z
def Q (k:SS→ℝ) (u:Space→ℝ) := ∫z:SS,u z.1*u z.2*k z
def X (k) (a:Orb) := ∑i,∑j,Q k (a i*a j)
def P (a b:Orb) (z:SS) := (den a+den b) z.1*(den a+den b) z.2-(∑i,a i z.1*a i z.2)^2-(∑i,b i z.1*b i z.2)^2
lemma pp (a b z) : 0≤P a b z := by
 have h (a:Orb) : (∑i,a i z.1*a i z.2)^2≤den a z.1*den a z.2 := Finset.sum_mul_sq_le_sq_mul_sq _ _ _
 have : 0≤den a z.1*den b z.2+den b z.1*den a z.2 := by unfold den; /-> ⊢ 0 ≤ (∑ i, a i z.1 ^ 2) * ∑ i, b i z.2 ^ 2 + (∑ i, b i z.1 ^ 2) * ∑ i, a i z.2 ^ 2 -/ positivity
 simp only [P,Pi.add_apply]; /-> ⊢ 0 ≤ (den a z.1 + den b z.1) * (den a z.2 + den b z.2) - (∑ i, a i z.1 * a i z.2) ^ 2 - (∑ i, b i z.1 * b i z.2) ^ 2 -/ linarith [h a,h b]
lemma oc {a:Orb} (h:AreOrbitals a) (i j) : Cc (a i*a j) := cm (sc (h.1 j)) (sc (h.1 i)).1
lemma rc {a b:Orb} (h:AreOrbitals a) (g:AreOrbitals b) : Cc (den a+den b) := ⟨(dc h).1.add (dc g).1,(dc h).2.add (dc g).2⟩
def Has (f:SS→ℝ) (v:ℝ) := Integrable f ∧ ∫z,f z=v
lemma hs {n} {f:Fin n→SS→ℝ} {v:Fin n→ℝ} (h:∀i,Has (f i) (v i)) : Has (fun z=>∑i,f i z) (∑i,v i) :=
 ⟨integrable_finset_sum _ fun i _=>(h i).1,(integral_finset_sum _ fun i _=>(h i).1).trans (Finset.sum_congr rfl fun i _=>(h i).2)⟩
lemma hb {f g v w} (h:Has f v) (k:Has g w) : Has (fun z=>f z-g z) (v-w) := ⟨h.1.sub k.1,by rw [integral_sub h.1 k.1,h.2,k.2]⟩
lemma hm {f v} (c:ℝ) (h:Has f v) : Has (fun z=>c*f z) (c*v) := ⟨h.1.const_mul c,by rw [integral_const_mul,h.2]⟩
lemma pk {a b:Orb} {k} (h:AreOrbitals a) (g:AreOrbitals b) (c:Ker k) : Has (fun z=>P a b z*k z) (Q k (den a+den b)-X k a-X k b) := by
 have e {a:Orb} (h:AreOrbitals a) : Has (fun z=>(∑i,a i z.1*a i z.2)^2*k z) (X k a) := by
  have t : Has _ (X k a) := hs fun i=>hs fun j=>⟨c _ (oc h i j),rfl⟩
  --> t : Has (fun z => ∑ i, ∑ i_1, (a i * a i_1) z.1 * (a i * a i_1) z.2 * k z) (X k a)
  convert t using 2
  --> x✝ : SS
  --> ⊢ (∑ i, a i x✝.1 * a i x✝.2) ^ 2 * k x✝ = ∑ i, ∑ i_1, (a i * a i_1) x✝.1 * (a i * a i_1) x✝.2 * k x✝
  rw [sq,Finset.sum_mul_sum]; simp only [Finset.sum_mul,Pi.mul_apply]
  --> ⊢ ∑ x, ∑ i, a x x✝.1 * a x x✝.2 * (a i x✝.1 * a i x✝.2) * k x✝ = ∑ x, ∑ x_1, a x x✝.1 * a x_1 x✝.1 * (a x x✝.2 * a x_1 x✝.2) * k x✝
  congr! 2; /-> h✝ : AreOrbitals a✝²;  x✝¹ : Fin 9;  a✝¹ : x✝¹ ∈ Finset.univ;  x✝ : Fin 9;  a✝ : x✝ ∈ Finset.univ  ⊢ a x✝¹ x✝².1 * a x✝¹ x✝².2 * (a x✝ x✝².1 * a x✝ x✝².2) * k x✝² = a x✝¹ x✝².1 * a x✝ x✝².1 * (a x✝¹ x✝².2 * a x✝ x✝².2) * k x✝² -/ ring
 simp only [P,sub_mul]
 --> ⊢ Has (fun z => (den a + den b) z.1 * (den a + den b) z.2 * k z - (∑ i, a i z.1 * a i z.2) ^ 2 * k z - (∑ i, b i z.1 * b i z.2) ^ 2 * k z) …
 exact hb (hb ⟨c _ (rc h g),rfl⟩ (e h)) (e g)
lemma kc : Ker fun z=>‖z.1-z.2‖⁻¹ := by
 intro u h
 --> u : Space → ℝ;  h : Cc u  ⊢ Integrable (fun z => u z.1 * u z.2 * (fun z => ‖z.1 - z.2‖⁻¹) z) volume
 have k := h.2.isCompact.prod h.2.isCompact |>.image (continuous_fst.sub continuous_snd)
 --> k : IsCompact ((Prod.fst - Prod.snd) '' tsupport u ×ˢ tsupport u)
 have i := (c1 h).convolution_integrand (ContinuousLinearMap.mul ℝ ℝ) ((loc.integrableOn_isCompact k).integrable_indicator k.measurableSet)
 --> i : Integrable (fun p => ((ContinuousLinearMap.mul ℝ ℝ) (u p.2)) (((Prod.fst - Prod.snd) '' tsupport u ×ˢ tsupport u).indicator (fun x => ‖x‖⁻¹) (p.1 - p.2))) (volume.prod volume)
 obtain ⟨C,b⟩ := h.1.bounded_above_of_compact_support h.2
 --> C : ℝ;  b : ∀ (x : Space), ‖u x‖ ≤ C
 refine (i.bdd_mul (h.1.comp continuous_fst).aestronglyMeasurable (.of_forall fun z=>b z.1)).congr (.of_forall fun z=>?_)
 --> z : Space × Space
 --> ⊢ (fun x => (u ∘ Prod.fst) x * ((ContinuousLinearMap.mul ℝ ℝ) (u x.2)) (((Prod.fst - Prod.snd) '' tsupport u ×ˢ tsupport u).indicator (fun x => ‖x‖⁻¹) (x.1 - x.2))) z = … z
 by_cases a:u z.1=0
 --> a : u z.1 = 0
 · simp [a]
 --> a : ¬u z.1 = 0
 by_cases b:u z.2=0
 --> b : u z.2 = 0
 · simp [b]
 --> b : ¬u z.2 = 0
 beta_reduce
 --> ⊢ (u ∘ Prod.fst) z * ((ContinuousLinearMap.mul ℝ ℝ) (u z.2)) (… (fun x => ‖x‖⁻¹) (z.1 - z.2)) = u z.1 * u z.2 * ‖z.1 - z.2‖⁻¹
 rw [indicator_of_mem (by exact ⟨z,⟨subset_tsupport _ a,subset_tsupport _ b⟩,rfl⟩)]
 --> ⊢ (u ∘ Prod.fst) z * ((ContinuousLinearMap.mul ℝ ℝ) (u z.2)) ‖z.1 - z.2‖⁻¹ = u z.1 * u z.2 * ‖z.1 - z.2‖⁻¹
 simp [mul_assoc]
lemma sr {u} (h:Cc u) : selfRepulsion u=Q (fun z=>‖z.1-z.2‖⁻¹) u/2 := congrArg (·/2) (integral_prod _ (kc u h)).symm
lemma kg {g:Space→ℝ} (c:Continuous g) : Ker fun z=>g z.1*g z.2 := fun u h=>
 ((ci h c).mul_prod (ci h c)).congr (.of_forall fun z=>by ring)
lemma qg (g u:Space→ℝ) : Q (fun z=>g z.1*g z.2) u=(∫x,g x*u x)^2 := by
 rw [sq,←integral_prod_mul]; /-> ⊢ Q (fun z => g z.1 * g z.2) u = ∫ (z : Space × Space), g z.1 * u z.1 * (g z.2 * u z.2) ∂volume.prod volume -/ exact integral_congr_ae (.of_forall fun z=>by ring)
lemma bes {a:Orb} {g:Space→ℝ} (h:AreOrbitals a) (c:Continuous g) : X (fun z=>g z.1*g z.2) a≤∫x,g x^2*den a x := by
 rw [ds h fun _ k=>ci k (by fun_prop)]
 --> ⊢ X (fun z => g z.1 * g z.2) a ≤ ∑ i, ∫ (x : Space), g x ^ 2 * a i x ^ 2
 refine Finset.sum_le_sum fun i _=>?_
 --> i : Fin 9;  x✝ : i ∈ Finset.univ
 --> ⊢ ∑ j, Q (fun z => g z.1 * g z.2) (a i * a j) ≤ ∫ (x : Space), g x ^ 2 * a i x ^ 2
 have m {u} (h:Cc u) : MemLp u 2 volume := h.1.memLp_of_hasCompactSupport h.2
 have e {u v} (h:Cc u) (k:Cc v) : inner ℝ ((m h).toLp u) ((m k).toLp v)=∫x,u x*v x := by
  rw [L2.inner_def]; apply integral_congr_ae
  --> ⊢ (fun a => inner ℝ (↑↑(MemLp.toLp u ⋯) a) (↑↑(MemLp.toLp v ⋯) a)) =ᵐ[volume] fun a => u a * v a
  filter_upwards [(m h).coeFn_toLp,(m k).coeFn_toLp] with x a b
  --> h✝ : AreOrbitals a✝;  x : Space;  a : ↑↑(MemLp.toLp u ⋯) x = u x;  b : ↑↑(MemLp.toLp v ⋯) x = v x
  --> ⊢ inner ℝ (↑↑(MemLp.toLp u ⋯) x) (↑↑(MemLp.toLp v ⋯) x) = u x * v x
  simp [a,b,mul_comm]
 have s (j) := sc (h.1 j)
 --> s : ∀ (j : Fin 9), Cc (a j)
 have o : Orthonormal ℝ fun j=>(m (s j)).toLp _ := orthonormal_iff_ite.2 fun i j=>by rw [e (s i) (s j),h.2]
 --> o : Orthonormal ℝ fun j => MemLp.toLp (a j) ⋯
 have t := cm (s i) c
 --> t : Cc fun x => g x * a i x
 have b := o.sum_inner_products_le (s:=.univ) ((m t).toLp _)
 --> b : ∑ i_1, ‖inner ℝ (MemLp.toLp (a i_1) ⋯) (MemLp.toLp (fun x => g x * a i x) ⋯)‖ ^ 2 ≤ ‖MemLp.toLp (fun x => g x * a i x) ⋯‖ ^ 2
 rw [←real_inner_self_eq_norm_sq ((m t).toLp _),e t t] at b
 --> b : … ≤ ∫ (x : Space), g x * a i x * (g x * a i x)
 simp only [e (s _) t,Real.norm_eq_abs,sq_abs] at b
 --> b : ∑ x, (∫ (x_1 : Space), a x x_1 * (g x_1 * a i x_1)) ^ 2 ≤ ∫ (x : Space), g x * a i x * (g x * a i x)
 simp only [qg,Pi.mul_apply]
 --> ⊢ ∑ x, (∫ (x_1 : Space), g x_1 * (a i x_1 * a x x_1)) ^ 2 ≤ ∫ (x : Space), g x ^ 2 * a i x ^ 2
 simpa only [sq,mul_comm,mul_left_comm,mul_assoc] using b
def gg:Fin 5→Space→ℝ := ![q,fun x=>q x*(1-2*(3/25:ℝ)^2*q x^2),fun x=>2*(3/25:ℝ)*q x^3*(x-A) 0,fun x=>2*(3/25:ℝ)*q x^3*(x-A) 1,fun x=>2*(3/25:ℝ)*q x^3*(x-A) 2]
def ww (i:Fin 5):ℝ := if i=0 then (3/25:ℝ)*38/27 else (3/25:ℝ)*16/27
lemma gc (i) : Continuous (gg i) := by fin_cases i <;> simp [gg] <;> fun_prop
lemma gid (x y) : ∑i,ww i*(gg i x*gg i y)=(3/25:ℝ)*q x*q y*(2-32/27*((3/25:ℝ)*q x*q y)^2*‖x-y‖^2) := by
 have e (x) : q x^2*((3/25:ℝ)^2+‖x-A‖^2)=1 := by rw [q2]; /-> ⊢ 1 / ((3 / 25) ^ 2 + ‖x - A‖ ^ 2) * ((3 / 25) ^ 2 + ‖x - A‖ ^ 2) = 1 -/ field_simp
 simp only [EuclideanSpace.real_norm_sq_eq,Fin.sum_univ_three,PiLp.sub_apply] at e ⊢
 --> e : ∀ (x : Space), q x ^ 2 * ((3 / 25) ^ 2 + ((x.ofLp 0 - A.ofLp 0) ^ 2 + (x.ofLp 1 - A.ofLp 1) ^ 2 + (x.ofLp 2 - A.ofLp 2) ^ 2)) = 1
 --> ⊢ ∑ i, ww i * (gg i x * gg i y) = 3 / 25 * q x * q y * (2 - 32 / 27 * (3 / 25 * q x * q y) ^ 2 * ((x.ofLp 0 - y.ofLp 0) ^ 2 + (x.ofLp 1 - y.ofLp 1) ^ 2 + (x.ofLp 2 - y.ofLp 2) ^ 2))
 simp [Fin.sum_univ_five,ww,gg]
 linear_combination (32/27*(3/25:ℝ)^3*q x*q y)*(q y^2*e x+q x^2*e y)
lemma gle (x y) (h:x≠y) : ∑i,ww i*(gg i x*gg i y)≤‖x-y‖⁻¹ := by
 rw [gid,←one_div,le_div_iff₀ (norm_pos_iff.2 (sub_ne_zero.2 h))]
 --> ⊢ 3 / 25 * q x * q y * (2 - 32 / 27 * (3 / 25 * q x * q y) ^ 2 * ‖x - y‖ ^ 2) * ‖x - y‖ ≤ 1
 have : 0≤((3/25:ℝ)*q x*q y*‖x-y‖-3/4)^2*((3/25:ℝ)*q x*q y*‖x-y‖+3/2) := by unfold q; /-> ⊢ 0 ≤ (3 / 25 * (1 / √((3 / 25) ^ 2 + ‖x - A‖ ^ 2)) * (1 / √((3 / 25) ^ 2 + ‖y - A‖ ^ 2)) * ‖x - y‖ - 3 / 4) ^ 2 * (3 / 25 * (1 / √((3 / 25) ^ 2 + ‖x - A‖ ^ 2)) * (1 / √((3 / 25) ^ 2 + ‖y - A‖ ^ 2)) * ‖x - y‖ + 3 / 2) -/ positivity
 linarith
lemma nr : 17.35≤nuclearRepulsion nuclei ∧ nuclearRepulsion nuclei<17.39 := by
 have e : nuclearRepulsion nuclei=39/‖L-A‖+3/‖L-H‖+3/‖L-J‖+13/‖A-H‖+13/‖A-J‖+1/‖H-J‖ := by simp [nuclearRepulsion,nuclei,A,L,H,J]; ring
 have b : ‖L-A‖∈Icc 4.968 4.97 ∧ ‖L-H‖∈Icc 7.21 7.22 ∧ ‖L-J‖∈Icc 7.21 7.22 ∧ ‖A-H‖∈Icc 3.061 3.062 ∧ ‖A-J‖∈Icc 3.061 3.062 ∧ ‖H-J‖∈Icc 4.94 4.95 := by
  refine ⟨?_,?_,?_,?_,?_,?_⟩ <;> rw [EuclideanSpace.norm_eq,mem_Icc,Real.le_sqrt' (by norm_num),Real.sqrt_le_iff] <;> simp [A,L,H,J,Fin.sum_univ_three] <;> norm_num
 obtain ⟨a,b,c,d,f,g⟩ := b
 --> a : ‖L - A‖ ∈ Icc 4.968 4.97;  b : ‖L - H‖ ∈ Icc 7.21 7.22;  c : ‖L - J‖ ∈ Icc 7.21 7.22
 --> d : ‖A - H‖ ∈ Icc 3.061 3.062;  f : ‖A - J‖ ∈ Icc 3.061 3.062;  g : ‖H - J‖ ∈ Icc 4.94 4.95
 have t {x l u:ℝ} (h:x∈Icc l u) (p:0<l) := And.intro (inv_anti₀ p h.1) (inv_anti₀ (p.trans_le h.1) h.2)
 --> t : ∀ {x l u : ℝ}, x ∈ Icc l u → 0 < l → x⁻¹ ≤ l⁻¹ ∧ u⁻¹ ≤ x⁻¹
 have a := t a (by norm_num)
 --> a : ‖L - A‖⁻¹ ≤ 4.968⁻¹ ∧ 4.97⁻¹ ≤ ‖L - A‖⁻¹
 have b := t b (by norm_num)
 --> b : ‖L - H‖⁻¹ ≤ 7.21⁻¹ ∧ 7.22⁻¹ ≤ ‖L - H‖⁻¹
 have c := t c (by norm_num)
 --> c : ‖L - J‖⁻¹ ≤ 7.21⁻¹ ∧ 7.22⁻¹ ≤ ‖L - J‖⁻¹
 have d := t d (by norm_num)
 --> d : ‖A - H‖⁻¹ ≤ 3.061⁻¹ ∧ 3.062⁻¹ ≤ ‖A - H‖⁻¹
 have f := t f (by norm_num)
 --> f : ‖A - J‖⁻¹ ≤ 3.061⁻¹ ∧ 3.062⁻¹ ≤ ‖A - J‖⁻¹
 have g := t g (by norm_num)
 --> g : ‖H - J‖⁻¹ ≤ 4.94⁻¹ ∧ 4.95⁻¹ ≤ ‖H - J‖⁻¹
 norm_num at a b c d f g
 --> a : ‖L - A‖⁻¹ ≤ 125 / 621 ∧ 100 / 497 ≤ ‖L - A‖⁻¹;  b : ‖L - H‖⁻¹ ≤ 100 / 721 ∧ 50 / 361 ≤ ‖L - H‖⁻¹
 --> c : ‖L - J‖⁻¹ ≤ 100 / 721 ∧ 50 / 361 ≤ ‖L - J‖⁻¹
 --> d : ‖A - H‖⁻¹ ≤ 1000 / 3061 ∧ 500 / 1531 ≤ ‖A - H‖⁻¹
 --> f : ‖A - J‖⁻¹ ≤ 1000 / 3061 ∧ 500 / 1531 ≤ ‖A - J‖⁻¹;  g : ‖H - J‖⁻¹ ≤ 50 / 247 ∧ 20 / 99 ≤ ‖H - J‖⁻¹
 simp only [e,div_eq_mul_inv]
 --> ⊢ 17.35 ≤ 39 * ‖L - A‖⁻¹ + 3 * ‖L - H‖⁻¹ + 3 * ‖L - J‖⁻¹ + 13 * ‖A - H‖⁻¹ + 13 * ‖A - J‖⁻¹ + 1 * ‖H - J‖⁻¹ ∧ 39 * ‖L - A‖⁻¹ + 3 * ‖L - H‖⁻¹ + 3 * ‖L - J‖⁻¹ + 13 * ‖A - H‖⁻¹ + 13 * ‖A - J‖⁻¹ + 1 * ‖H - J‖⁻¹ < 17.39
 constructor <;> linarith [a.1,a.2,b.1,b.2,c.1,c.2,d.1,d.2,f.1,f.2,g.1,g.2]
lemma hf (a b:Orb) : hartreeFock nuclei a b=oneSpin a+oneSpin b+(nuclearRepulsion nuclei+selfRepulsion (den a+den b)-∫x,V x*(den a x+den b x)) := rfl
lemma low {a b:Orb} (h:AreOrbitals a) (g:AreOrbitals b) : -726.28≤hartreeFock nuclei a b := by
 have s := hs fun i=>hm (ww i) (pk h g (kg (gc i)))
 --> s : Has (fun z => ∑ i, ww i * (P a b z * (gg i z.1 * gg i z.2))) (∑ i, ww i * (Q (fun z => gg i z.1 * gg i z.2) (den a + den b) - X (fun z => gg i z.1 * gg i z.2) a - X (fun z => gg i z.1 * gg i z.2) b))
 have t := pk h g kc
 --> t : Has (fun z => P a b z * ‖z.1 - z.2‖⁻¹) (Q (fun z => ‖z.1 - z.2‖⁻¹) (den a + den b) - X (fun z => ‖z.1 - z.2‖⁻¹) a - X (fun z => ‖z.1 - z.2‖⁻¹) b)
 have n : ∀ᵐz:SS,z.1≠z.2 := (Measure.ae_prod_iff_ae_ae (measurableSet_eq_fun measurable_fst measurable_snd).compl).2 (.of_forall fun x=>(Measure.ae_ne volume x).mono fun _ h=>h.symm)
 have l := integral_mono_ae s.1 t.1 (n.mono fun z n=>by
  --> z : SS;  n : z.1 ≠ z.2
  --> ⊢ (fun z => ∑ i, ww i * (P a b z * (gg i z.1 * gg i z.2))) z ≤ (fun z => P a b z * ‖z.1 - z.2‖⁻¹) z
  simpa only [Finset.mul_sum,mul_left_comm (P a b z) (ww _)] using mul_le_mul_of_nonneg_left (gle _ _ n) (pp a b z))
 --> l : ∫ (x : SS), ∑ i, ww i * (P a b x * (gg i x.1 * gg i x.2)) ≤ ∫ (x : SS), P a b x * ‖x.1 - x.2‖⁻¹
 rw [s.2,t.2] at l
 --> l : ∑ i, ww i * (Q (fun z => gg i z.1 * gg i z.2) (den a + den b) - X (fun z => gg i z.1 * gg i z.2) a - X (fun z => gg i z.1 * gg i z.2) b) ≤ Q (fun z => ‖z.1 - z.2‖⁻¹) (den a + den b) - X (fun z => ‖z.1 - z.2‖⁻¹) a - X (fun z => ‖z.1 - z.2‖⁻¹) b
 have e {a:Orb} (h:AreOrbitals a) : ∑i,ww i*X (fun z=>gg i z.1*gg i z.2) a≤2*((29/2:ℝ)*(∫x,q x*den a x)-∫x,U x*den a x) := by
  refine (Finset.sum_le_sum fun i _=>mul_le_mul_of_nonneg_left (bes h (gc i)) (by unfold ww; split_ifs <;> norm_num)).trans_eq ?_
  --> ⊢ ∑ i, ww i * ∫ (x : Space), gg i x ^ 2 * den a x = …
  simp only [←integral_const_mul]
  --> ⊢ ∑ x, ∫ (a_1 : Space), ww x * (gg x a_1 ^ 2 * den a a_1) = 2 * ((∫ (a_1 : Space), 29 / 2 * (q a_1 * den a a_1)) - ∫ (x : Space), U x * den a x)
  rw [←integral_finset_sum _ (fun i _=>by exact (ci (dc h) ((gc i).pow 2)).const_mul _),←integral_sub ((ci (dc h) qc).const_mul _) (ci (dc h) uc),←integral_const_mul]
  --> ⊢ ∫ (a_1 : Space), ∑ i, ww i * (gg i a_1 ^ 2 * den a a_1) = ∫ (a_1 : Space), 2 * (29 / 2 * (q a_1 * den a a_1) - U a_1 * den a a_1)
  congr 1; ext x
  --> x : Space  ⊢ ∑ i, ww i * (gg i x ^ 2 * den a x) = 2 * (29 / 2 * (q x * den a x) - U x * den a x)
  have := gid x x
  --> this : ∑ i, ww i * (gg i x * gg i x) = 3 / 25 * q x * q x * (2 - 32 / 27 * (3 / 25 * q x * q x) ^ 2 * ‖x - x‖ ^ 2)
  simp only [Fin.sum_univ_five,sub_self,norm_zero,U] at this ⊢
  --> this : ww 0 * (gg 0 x * gg 0 x) + ww 1 * (gg 1 x * gg 1 x) + ww 2 * (gg 2 x * gg 2 x) + ww 3 * (gg 3 x * gg 3 x) + ww 4 * (gg 4 x * gg 4 x) = 3 / 25 * q x * q x * (2 - 32 / 27 * (3 / 25 * q x * q x) ^ 2 * 0 ^ 2)
  --> ⊢ ww 0 * (gg 0 x ^ 2 * den a x) + ww 1 * (gg 1 x ^ 2 * den a x) + ww 2 * (gg 2 x ^ 2 * den a x) + ww 3 * (gg 3 x ^ 2 * den a x) + ww 4 * (gg 4 x ^ 2 * den a x) = 2 * (29 / 2 * (q x * den a x) - (29 / 2 * q x - 3 / 25 * q x ^ 2) * den a x)
  linear_combination den a x*this
 simp only [mul_sub,Finset.sum_sub_distrib,qg] at l
 --> l : ∑ x, ww x * (∫ (x_1 : Space), gg x x_1 * (den a + den b) x_1) ^ 2 - ∑ x, ww x * X (fun z => gg x z.1 * gg x z.2) a - ∑ x, ww x * X (fun z => gg x z.1 * gg x z.2) b ≤ …
 have k : (3/25:ℝ)*38/27*(∫x,q x*(den a x+den b x))^2≤∑i,ww i*(∫x,gg i x*(den a+den b) x)^2 := Finset.single_le_sum (f:=fun i=>ww i*(∫x,gg i x*(den a+den b) x)^2) (fun i _=>by unfold ww; split_ifs <;> positivity) (Finset.mem_univ 0)
 have o {a:Orb} (h:AreOrbitals a) : oneSpin a=(∑i,gradientEnergy (a i))-X (fun z=>‖z.1-z.2‖⁻¹) a/2 := by simp only [oneSpin,X,sr (oc h _ _),Finset.sum_div]
 rw [hf,o h,o g,sr (rc h g)]
 --> ⊢ -726.28 ≤ ∑ i, gradientEnergy (a i) - X (fun z => ‖z.1 - z.2‖⁻¹) a / 2 + (∑ i, gradientEnergy (b i) - X (fun z => ‖z.1 - z.2‖⁻¹) b / 2) + (nuclearRepulsion nuclei + Q (fun z => ‖z.1 - z.2‖⁻¹) (den a + den b) / 2 - ∫ (x : Space), V x * (den a x + den b x))
 simp only [mul_add] at k ⊢
 --> k : 3 / 25 * 38 / 27 * (∫ (x : Space), q x * den a x + q x * den b x) ^ 2 ≤ …
 --> ⊢ -726.28 ≤ … + (… - ∫ (x : Space), V x * den a x + V x * den b x)
 rw [integral_add (ci (dc h) qc) (ci (dc g) qc)] at k
 --> k : 3 / 25 * 38 / 27 * ((∫ (a_1 : Space), q a_1 * den a a_1) + ∫ (a : Space), q a * den b a) ^ 2 ≤ …
 rw [integral_add (vi (dc h)) (vi (dc g))]
 --> ⊢ -726.28 ≤ … + (… - ((∫ (a_1 : Space), V a_1 * den a a_1) + ∫ (a : Space), V a * den b a))
 linarith [e h,e g,ones h,ones g,nr.1,sq_nonneg ((∫x,q x*den a x)+(∫x,q x*den b x)-(29/2:ℝ)/(3/25:ℝ)*27/38)]
lemma ex : ∃a:Orb,AreOrbitals a := …  -- left out, as it's proved elsewhere
lemma scl (f:Space→ℝ) {t:ℝ} (h:0<t) : ∫x,f (t^2•x)=(∫x,f x)/t^6 := by
 rw [Measure.integral_comp_smul_of_nonneg volume f (t^2) (hR:=by positivity)]; simp; /-> ⊢ ((t ^ 2) ^ 3)⁻¹ * ∫ (x : Space), f x = (∫ (x : Space), f x) / t ^ 6 -/ ring
lemma ssc (u:Space→ℝ) {t:ℝ} (h:0<t) : selfRepulsion (fun x=>t^6*u (t^2•x))=t^2*selfRepulsion u := by
 have e (x y:Space) : t^6*u (t^2•x)*(t^6*u (t^2•y))/‖x-y‖=t^14*(u (t^2•x)*u (t^2•y)/‖t^2•x-t^2•y‖) := by
  rw [←smul_sub,norm_smul,Real.norm_of_nonneg (sq_nonneg t)]; /-> ⊢ … = t ^ 14 * (u (t ^ 2 • x) * u (t ^ 2 • y) / (t ^ 2 * ‖x - y‖)) -/ field_simp
 have k (x) := scl (fun y=>u x*u y/‖x-y‖) h
 --> k : ∀ (x : Space), ∫ (x_1 : Space), u x * u (t ^ 2 • x_1) / ‖x - t ^ 2 • x_1‖ = (∫ (x_1 : Space), u x * u x_1 / ‖x - x_1‖) / t ^ 6
 simp only [selfRepulsion,e,integral_const_mul,k,integral_div]
 --> ⊢ t ^ 14 * ((∫ (a : Space) (x : Space), u (t ^ 2 • a) * u x / ‖t ^ 2 • a - x‖) / t ^ 6) / 2 = t ^ 2 * ((∫ (r : Space) (r' : Space), u r * u r' / ‖r - r'‖) / 2)
 rw [scl (fun x=>∫y,u x*u y/‖x-y‖) h]; /-> ⊢ t ^ 14 * ((∫ (x : Space) (y : Space), u x * u y / ‖x - y‖) / t ^ 6 / t ^ 6) / 2 = … -/ field_simp
lemma up : ∃a:Orb,AreOrbitals a ∧ hartreeFock nuclei a a<17.39 := by
 obtain ⟨a,h⟩ := ex
 --> a : Orb;  h : AreOrbitals a
 let f (t:ℝ) := 2*(t^4*(∑i,gradientEnergy (a i))-t^2*∑i,∑j,selfRepulsion (a i*a j))+t^2*selfRepulsion (den a+den a)+nuclearRepulsion nuclei
 have c : Continuous f := by fun_prop
 obtain ⟨t,p,l⟩ := ((c.tendsto 0).eventually_lt_const (u:=17.39) (by simpa [f] using nr.2)).exists_gt
 --> t : ℝ;  p : 0 < t;  l : f t < 17.39
 let b:Orb := fun i x=>t^3*a i (t^2•x)
 have m (i j) : b i*b j=fun x=>t^6*(a i*a j) (t^2•x) := by ext; simp [b]; /-> x✝ : Space  ⊢ t ^ 3 * a i (t ^ 2 • x✝) * (t ^ 3 * a j (t ^ 2 • x✝)) = t ^ 6 * (a i (t ^ 2 • x✝) * a j (t ^ 2 • x✝)) -/ ring
 have d : den b+den b=fun x=>t^6*(den a+den a) (t^2•x) := by ext; simp [den,b,mul_pow,←Finset.mul_sum]; /-> x✝ : Space  ⊢ (t ^ 3) ^ 2 * ∑ i, a i (t ^ 2 • x✝) ^ 2 + (t ^ 3) ^ 2 * ∑ i, a i (t ^ 2 • x✝) ^ 2 = t ^ 6 * (∑ i, a i (t ^ 2 • x✝) ^ 2 + ∑ i, a i (t ^ 2 • x✝) ^ 2) -/ ring
 have k (i) : gradientEnergy (b i)=t^4*gradientEnergy (a i) := by
  have e (x) : K (b i) x=t^10*K (a i) (t^2•x) := by
   have D : HasFDerivAt (b i) _ x := (((h.1 i).1.differentiable (by simp) _).hasFDerivAt.comp x ((hasFDerivAt_id (𝕜:=ℝ) x).const_smul (t^2))).const_mul (t^3)
   --> D : HasFDerivAt (b i) (t ^ 3 • fderiv ℝ (a i) ((t ^ 2 • id) x) ∘SL (t ^ 2 • ContinuousLinearMap.id ℝ Space)) x
   simp [K,D.fderiv,Fin.sum_univ_three]; ring
  change ∫x,K (b i) x=t^4*∫x,K (a i) x
  simp only [e,integral_const_mul,scl _ p]; /-> ⊢ t ^ 10 * ((∫ (x : Space), K (a i) x) / t ^ 6) = t ^ 4 * ∫ (x : Space), K (a i) x -/ field_simp
 refine ⟨b,⟨fun i=>⟨contDiff_const.mul ((h.1 i).1.comp (by fun_prop)),((h.1 i).2.comp_smul (pow_pos p 2).ne').mul_left⟩,fun i j=>?_⟩,?_⟩
 --> i j : Fin 9  ⊢ ∫ (r : Space), b i r * b j r = if i = j then 1 else 0
 · change integral volume (b i*b j)=_
   --> ⊢ integral volume (b i * b j) = if i = j then 1 else 0
   rw [m,integral_const_mul,scl _ p,←h.2]; simp only [Pi.mul_apply]; /-> ⊢ t ^ 6 * ((∫ (x : Space), a i x * a j x) / t ^ 6) = ∫ (x : Space), a i x * a j x -/ field_simp
 --> ⊢ hartreeFock nuclei b b < 17.39
 have v : 0≤∫x,V x*(den b x+den b x) := integral_nonneg fun x=>by simp only [ve,den,Pi.zero_apply]; /-> x : Space  ⊢ 0 ≤ (3 / ‖x - L‖ + (13 / ‖x - A‖ + (1 / ‖x - H‖ + 1 / ‖x - J‖))) * (∑ i, b i x ^ 2 + ∑ i, b i x ^ 2) -/ positivity
 simp only [hf,oneSpin,k,m,d,ssc _ p,←Finset.mul_sum]
 --> ⊢ t ^ 4 * ∑ i, gradientEnergy (a i) - t ^ 2 * ∑ i, ∑ i_1, selfRepulsion (a i * a i_1) + (t ^ 4 * ∑ i, gradientEnergy (a i) - t ^ 2 * ∑ i, ∑ i_1, selfRepulsion (a i * a i_1)) + (nuclearRepulsion nuclei + t ^ 2 * selfRepulsion (den a + den a) - ∫ (x : Space), V x * (den b x + den b x)) < 17.39
 simp only [f] at l; /-> l : 2 * (t ^ 4 * ∑ i, gradientEnergy (a i) - t ^ 2 * ∑ i, ∑ j, selfRepulsion (a i * a j)) + t ^ 2 * selfRepulsion (den a + den a) + nuclearRepulsion nuclei < 17.39 -/ linarith
theorem main : Facts → Claim (-726.28) ∧ ¬Claim (17.39) := by
 intro _
 --> a✝ : Facts
 obtain ⟨a,h,l⟩ := up
 --> a : Orb;  h : AreOrbitals a;  l : hartreeFock nuclei a a < 17.39
 exact ⟨le_csInf ⟨_,a,a,h,h,rfl⟩ (by rintro _ ⟨a,b,h,g,rfl⟩; exact low h g),not_le.2 (lt_of_le_of_lt (csInf_le ⟨-726.28,by rintro _ ⟨a,b,h,g,rfl⟩; exact low h g⟩ ⟨a,a,h,h,rfl⟩) l)⟩
```
